# Li₂NH₂⁺: indirect repulsion: bounds proved in Lean

## Problem

I want rigorous lower and upper bounds on the indirect, or exchange-correlation, part of the electrons' repulsion in the ground state of the ion Li₂NH₂⁺ (SMILES [Li][NH2+][Li]). That is the mean of 1/rᵢⱼ summed over the pairs of electrons, less ½ ∫∫ ρ(r) ρ(r′)/|r − r′|, where ρ is the electron density, in hartree. The Hamiltonian is the nonrelativistic Coulomb one, with fixed point nuclei, whose positions the Lean file below gives in bohr. If the lowest level is degenerate, I want the least value over its real wave functions.

## Result

The exact value is between -2940.001 and 1575.001.

## The claim in Lean 4

```lean
import Mathlib

open MeasureTheory

abbrev Space := EuclideanSpace ℝ (Fin 3)

/-- `N` quantum particles: their masses, their potential energy, and a condition on their wave function. -/
structure Particles (N : ℕ) where
  mass : Fin N → ℝ
  potential : (Fin N → Space) → ℝ
  Allowed : ((Fin N → Space) → ℝ) → Prop

def Particles.IsState {N : ℕ} (S : Particles N) (ψ : (Fin N → Space) → ℝ) : Prop :=
  ContDiff ℝ (⊤ : ℕ∞) ψ ∧ HasCompactSupport ψ ∧ S.Allowed ψ ∧ ∫ x, ψ x ^ 2 = 1

noncomputable def kinetic {N : ℕ} (mass : Fin N → ℝ) (ψ : (Fin N → Space) → ℝ)
    (x : Fin N → Space) : ℝ :=
  ∑ i, ∑ k, fderiv ℝ ψ x (Pi.single i (EuclideanSpace.single k 1)) ^ 2 / (2 * mass i)

noncomputable def Particles.energy {N : ℕ} (S : Particles N) (ψ : (Fin N → Space) → ℝ) : ℝ :=
  ∫ x, (kinetic S.mass ψ x + S.potential x * ψ x ^ 2)

noncomputable def Particles.groundEnergy {N : ℕ} (S : Particles N) : ℝ :=
  sInf (S.energy '' {ψ | S.IsState ψ})

/-- The Pauli principle for electrons, of which the first `up` have spin up and the rest spin down. -/
def Pauli {N : ℕ} (up : ℕ) (ψ : (Fin N → Space) → ℝ) : Prop :=
  ∀ i j : Fin N, i ≠ j → (i.val < up ↔ j.val < up) → ∀ x, ψ (x ∘ Equiv.swap i j) = -ψ x

/-- The Coulomb energy of electrons at `x`, among nuclei given as (charge, position). -/
noncomputable def coulomb {N : ℕ} (nuclei : List (ℝ × Space)) (x : Fin N → Space) : ℝ :=
  ∑ i, ((∑ j ∈ Finset.Iio i, 1 / ‖x i - x j‖) - (nuclei.map fun n => n.1 / ‖x i - n.2‖).sum)

/-- The Coulomb repulsion of the nuclei, with each pair counted once. -/
noncomputable def nuclearRepulsion : List (ℝ × Space) → ℝ
  | [] => 0
  | n :: rest => (rest.map fun m => n.1 * m.1 / ‖n.2 - m.2‖).sum + nuclearRepulsion rest

/-- `N` electrons, `up` of them with spin up, among fixed nuclei. -/
noncomputable def molecule (N up : ℕ) (nuclei : List (ℝ × Space)) : Particles N where
  mass _ := 1
  potential x := coulomb nuclei x + nuclearRepulsion nuclei
  Allowed := Pauli up

/-- The same particles, with a further condition on their wave function. -/
def Particles.restrict {N : ℕ} (S : Particles N) (P : ((Fin N → Space) → ℝ) → Prop) : Particles N :=
  { S with Allowed := fun ψ => S.Allowed ψ ∧ P ψ }

/-- The same particles, with `V` added to their potential energy. -/
def Particles.perturb {N : ℕ} (S : Particles N) (V : (Fin N → Space) → ℝ) : Particles N :=
  { S with potential := fun x => S.potential x + V x }

/-- The energy levels, by the min-max principle. They are counted from 0, with multiplicity. -/
noncomputable def Particles.level {N : ℕ} (S : Particles N) (k : ℕ) : ℝ :=
  sInf {E | ∃ ψ : Fin (k + 1) → (Fin N → Space) → ℝ, ∀ c : Fin (k + 1) → ℝ, ∑ a, c a ^ 2 = 1 →
    S.IsState (∑ a, c a • ψ a) ∧ S.energy (∑ a, c a • ψ a) ≤ E}

noncomputable def mean {N : ℕ} (f ψ : (Fin N → Space) → ℝ) : ℝ :=
  ∫ x, f x * ψ x ^ 2

/-- The value of `A` in the ground state, or its least value if there are several: the lower limit of
`A ψ` as the energy of `ψ` tends to the lowest. -/
noncomputable def Particles.groundValue {N : ℕ} (S : Particles N) (A : ((Fin N → Space) → ℝ) → ℝ) : ℝ :=
  sSup {a | ∃ ε > 0, ∀ ψ, S.IsState ψ → S.energy ψ ≤ S.groundEnergy + ε → a ≤ A ψ}

/-- The sum of `g` of the distance over the pairs of electrons, with each pair counted once. -/
noncomputable def pairSum {N : ℕ} (g : ℝ → ℝ) (x : Fin N → Space) : ℝ :=
  ∑ i, ∑ j ∈ Finset.Iio i, g ‖x i - x j‖

/-- The classical repulsion of the electron density with itself, ½ ∫∫ ρ(r) ρ(r') / |r - r'|. -/
noncomputable def directEnergy {N : ℕ} (ψ : (Fin N → Space) → ℝ) : ℝ :=
  mean (fun x => mean (fun y => ∑ i, ∑ j, 1 / ‖x i - y j‖) ψ) ψ / 2

noncomputable def nuclei : List (ℝ × Space) :=
  [(3, !₂[-3.233, 0, -1.085]), (7, !₂[0, 0, 0.451]), (3, !₂[3.233, 0, -1.085]),
   (1, !₂[0, 1.513, 1.675]), (1, !₂[0, -1.513, 1.675])]

noncomputable def quantity : ℝ :=
  (molecule 14 7 nuclei).groundValue fun ψ => mean (pairSum fun r => 1 / r) ψ - directEnergy ψ

def Claim (bound : ℝ) : Prop :=
  bound ≤ quantity
```

No numerical facts are assumed, so `Facts` below is just `True`.

## Proof

Comments that start with `-->` or `/->` are Lean's own output: what is new in the first goal and its hypotheses before the next tactic, apart from very long entries. In them, … is a subterm that hasn't changed since that goal or hypothesis was last shown.

```lean
noncomputable section
open Filter Topology
abbrev X := Fin 14 → Space
abbrev M := molecule 14 7 nuclei
abbrev ee (k : Fin 3) : Space := EuclideanSpace.single k 1
instance : (volume : Measure X).IsAddHaarMeasure := Measure.pi.isAddHaarMeasure _
lemma ibp {f : X → ℝ} (h : ContDiff ℝ (⊤:ℕ∞) f) (s : HasCompactSupport f) (v : X) :
 Integrable (fun x => fderiv ℝ f x v) ∧ ∫ x, fderiv ℝ f x v = 0 := …  -- left out, as it's much like another proof
def B (f : X → ℝ) (b : ℝ) := Integrable f ∧ ∫ x, f x ≤ b
lemma B.add {f g a b} (h : B f a) (k : B g b) : B (fun x => f x+g x) (a+b) :=
 ⟨h.1.add k.1, by rw [integral_add h.1 k.1]; exact add_le_add h.2 k.2⟩
lemma B.mul {f a} (h : B f a) (c : ℝ) (k : 0≤c) : B (fun x => c*f x) (c*a) :=
 ⟨h.1.const_mul c, by rw [integral_const_mul]; exact mul_le_mul_of_nonneg_left h.2 k⟩
lemma bs {ι} (s : Finset ι) {f : ι → X → ℝ} {b : ι → ℝ} (h : ∀ i∈s, B (f i) (b i)) : B (fun x => ∑ i∈s, f i x) (∑ i∈s, b i) :=
 ⟨integrable_finset_sum _ fun i k => (h i k).1, by rw [integral_finset_sum _ fun i k => (h i k).1]; exact Finset.sum_le_sum fun i k => (h i k).2⟩
lemma B.le {f a} {g : X → ℝ} (h : B f a) (p : ∀ x, 0≤g x) (l : ∀ x, g x≤f x) : ∫ x, g x ≤ a :=
 (integral_mono_of_nonneg (.of_forall p) h.1 (.of_forall l)).trans h.2
lemma fat {f : ℕ → X → ℝ} {g b} (h : ∀ n, B (f n) b) (p : ∀ n x, 0≤f n x)
 (t : ∀ x, Tendsto (f · x) atTop (𝓝 (g x))) : B g b := by
 have m := aestronglyMeasurable_of_tendsto_ae atTop (fun n => (h n).1.1) (.of_forall t)
 --> m : AEStronglyMeasurable g volume
 have q : 0 ≤ᵐ[volume] g := .of_forall fun x => ge_of_tendsto' (t x) (p · x)
 have l : ∫⁻ x, ENNReal.ofReal (g x) ≤ ENNReal.ofReal b := by
  rw [lintegral_congr fun x => (ENNReal.tendsto_ofReal (t x)).liminf_eq.symm]
  --> ⊢ ∫⁻ (a : X), liminf (fun a_1 => ENNReal.ofReal (f a_1 a)) atTop ≤ ENNReal.ofReal b
  refine (lintegral_liminf_le' fun n => (h n).1.aemeasurable.ennreal_ofReal).trans (liminf_le_of_frequently_le' (.of_forall fun n => ?_))
  --> n : ℕ  ⊢ ∫⁻ (a : X), ENNReal.ofReal (f n a) ≤ ENNReal.ofReal b
  rw [← ofReal_integral_eq_lintegral_ofReal (h n).1 (.of_forall (p n))]
  --> ⊢ ENNReal.ofReal (∫ (x : X), f n x) ≤ ENNReal.ofReal b
  exact ENNReal.ofReal_le_ofReal (h n).2
 refine ⟨⟨m,(hasFiniteIntegral_iff_ofReal q).2 (l.trans_lt (by simp))⟩,?_⟩
 --> ⊢ ∫ (x : X), g x ≤ b
 rw [integral_eq_lintegral_of_nonneg_ae q m]
 --> ⊢ (∫⁻ (a : X), ENNReal.ofReal (g a)).toReal ≤ b
 exact ENNReal.toReal_le_of_le_ofReal ((integral_nonneg (p 0)).trans (h 0).2) l
def T (u : X → ℝ) := ∫ x, kinetic (fun _ => 1) u x
def W (u : X → ℝ) := mean (pairSum fun r => 1/r) u
lemma Tp (u) : 0≤T u := by unfold T kinetic; /-> ⊢ 0 ≤ ∫ (x : Fin 14 → Space), ∑ i, ∑ k, (fderiv ℝ u x) (Pi.single i (EuclideanSpace.single k 1)) ^ 2 / (2 * (fun x => 1) i) -/ positivity
lemma Wp (u) : 0≤W u := by unfold W mean pairSum; /-> ⊢ 0 ≤ ∫ (x : Fin 14 → Space), (∑ i, ∑ j < i, (fun r => 1 / r) ‖x i - x j‖) * u x ^ 2 -/ positivity
section
variable {u : X → ℝ} (h : M.IsState u)
include h
lemma b1 : B (fun x => u x^2) 1 := ⟨integrable_of_integral_eq_one h.2.2.2,h.2.2.2.le⟩
lemma di (v : X) : Integrable (fun x => fderiv ℝ u x v^2) := by
 have c : Continuous (fun x => fderiv ℝ u x v) := (h.1.continuous_fderiv (by simp)).clm_apply continuous_const
 simp only [sq]
 exact (c.mul c).integrable_of_hasCompactSupport (h.2.1.fderiv_apply ℝ v).mul_left
lemma core (d : X → Space) (hd : ContDiff ℝ (⊤:ℕ∞) d) (v : Fin 3 → X)
 (hv : ∀ x k (t:ℝ), d (x+t•v k)=d x+t•ee k) (c : ℝ) (hc : 0<c) :
 B (fun x => 1/‖d x‖*u x^2) (1/(2*c)*((∑ k, ∫ x, fderiv ℝ u x (v k)^2)+c^2)) := by
 have A (e : ℝ) (he : 0<e) : B (fun x => ‖d x‖/(‖d x‖^2+e)*u x^2) (1/(2*c)*((∑ k, ∫ x, fderiv ℝ u x (v k)^2)+c^2)) := by
  let q x := √(‖d x‖^2+e)
  have qp x : 0<q x := by positivity
  have qq x : q x^2=‖d x‖^2+e := Real.sq_sqrt (by positivity)
  let F k x := d x k/q x*(u x*u x)
  have s k : ContDiff ℝ (⊤:ℕ∞) (F k) := ((contDiff_euclidean.1 hd k).div (((hd.norm_sq ℝ).add contDiff_const).sqrt fun x => by positivity) fun x => (qp x).ne').mul (h.1.mul h.1)
  have I k : B (fun x => fderiv ℝ (F k) x (v k)) 0 := (ibp (s k) h.2.1.mul_left.mul_left _).imp id le_of_eq
  have D x k : fderiv ℝ (F k) x (v k) = (1-(d x k/q x)^2)*(u x^2/q x)+2*(d x k/q x)*u x*fderiv ℝ u x (v k) := by
   have a : HasDerivAt (fun t:ℝ => u (x+t•v k)) _ 0 := (h.1.differentiable (by simp) x).hasFDerivAt.hasLineDerivAt (v k)
   --> a : HasDerivAt (fun t => u (x + t • v k)) ((fderiv ℝ u x) (v k)) 0
   have b : HasDerivAt (fun t:ℝ => d (x+t•v k)) (ee k) 0 := by
    simpa [hv] using ((hasDerivAt_id (0:ℝ)).smul_const (ee k)).const_add (d x)
   have g : HasDerivAt (fun t:ℝ => d (x+t•v k) k) 1 0 := by
    simpa [hv] using (hasDerivAt_id' (0:ℝ)).const_add (d x k)
   have z := (g.fun_div ((b.norm_sq.add_const e).sqrt (by positivity)) (by positivity)).fun_mul (a.fun_mul a)
   refine (HasDerivAt.unique (((s k).differentiable (by simp) x).hasFDerivAt.hasLineDerivAt (v k)) z).trans ?_
   --> ⊢ (1 * √(‖d (x + 0 • v k)‖ ^ 2 + e) - (d (x + 0 • v k)).ofLp k * (2 * inner ℝ (d (x + 0 • v k)) (ee k) / (2 * √(‖d (x + 0 • v k)‖ ^ 2 + e)))) / √(‖d (x + 0 • v k)‖ ^ 2 + e) ^ 2 * (u (x + 0 • v k) * u (x + 0 • v k)) + (d (x + 0 • v k)).ofLp k / √(‖d (x + 0 • v k)‖ ^ 2 + e) * ((fderiv ℝ u x) (v k) * u (x + 0 • v k) + u (x + 0 • v k) * (fderiv ℝ u x) (v k)) = …
   have r : √(‖d x‖^2+e)=q x := rfl
   simp [r,EuclideanSpace.inner_single_right]
   --> ⊢ (q x - (d x).ofLp k * (2 * (d x).ofLp k / (2 * q x))) / q x ^ 2 * (u x * u x) + (d x).ofLp k / q x * ((fderiv ℝ u x) (v k) * u x + u x * (fderiv ℝ u x) (v k)) = …
   have := qp x
   --> this : 0 < q x
   field_simp
   --> ⊢ u x * ((q x ^ 2 - (d x).ofLp k ^ 2) * u x + q x ^ 2 * (d x).ofLp k * (fderiv ℝ u x) (v k) * (1 + 1)) = u x * ((q x ^ 2 - (d x).ofLp k ^ 2) * u x + q x ^ 2 * (d x).ofLp k * 2 * (fderiv ℝ u x) (v k))
   ring
  have J := (((bs .univ fun k _ => ⟨di h (v k),le_rfl⟩).add ((b1 h).mul (c^2) (by positivity))).add ((bs .univ fun k _ => I k).mul c hc.le)).mul (1/(2*c)) (by positivity)
  --> J : B (fun x => 1 / (2 * c) * (∑ i, (fderiv ℝ u x) (v i) ^ 2 + c ^ 2 * u x ^ 2 + c * ∑ i, (fderiv ℝ (F i) x) (v i))) (1 / (2 * c) * ((∑ i, ∫ (x : X), (fderiv ℝ u x) (v i) ^ 2) + c ^ 2 * 1 + c * ∑ i, 0))
  simp only [Finset.sum_const_zero,mul_zero,add_zero,mul_one] at J
  --> J : B (fun x => 1 / (2 * c) * (… + c * ∑ x_1, (fderiv ℝ (F x_1) x) (v x_1))) (1 / (2 * c) * (… + c ^ 2))
  refine ⟨?_,J.le (fun x => by positivity) fun x => ?_⟩
  --> ⊢ Integrable (fun x => ‖d x‖ / (‖d x‖ ^ 2 + e) * u x ^ 2) volume
  · have := hd.continuous
    --> this : Continuous d
    refine ((this.norm.div (by fun_prop) fun x => by positivity).mul (h.1.continuous.pow 2)).integrable_of_hasCompactSupport (.mul_left ?_)
    --> ⊢ HasCompactSupport (u ^ 2)
    simp only [sq]; /-> ⊢ HasCompactSupport (u * u) -/ exact h.2.1.mul_left
  --> x : X
  --> ⊢ ‖d x‖ / (‖d x‖ ^ 2 + e) * u x ^ 2 ≤ 1 / (2 * c) * (∑ i, (fderiv ℝ u x) (v i) ^ 2 + c ^ 2 * u x ^ 2 + c * ∑ x_1, (fderiv ℝ (F x_1) x) (v x_1))
  have l : ‖d x‖≤q x := Real.le_sqrt_of_sq_le (by linarith)
  have p := qp x
  --> p : 0 < q x
  have n : ∑ k, (d x k/q x)^2 ≤ 1 := by
   simp only [div_pow,← Finset.sum_div,← EuclideanSpace.real_norm_sq_eq]
   --> ⊢ ‖d x‖ ^ 2 / q x ^ 2 ≤ 1
   rw [div_le_one (by positivity)]; /-> ⊢ ‖d x‖ ^ 2 ≤ q x ^ 2 -/ gcongr
  trans u x^2/q x
  --> ⊢ ‖d x‖ / (‖d x‖ ^ 2 + e) * u x ^ 2 ≤ u x ^ 2 / q x
  · rw [← qq]
    --> ⊢ ‖d x‖ / q x ^ 2 * u x ^ 2 ≤ u x ^ 2 / q x
    calc _ ≤ q x/q x^2*u x^2 := by gcongr
     _ = _ := by field_simp
  --> ⊢ u x ^ 2 / q x ≤ …
  rw [one_div_mul_eq_div,le_div_iff₀ (by positivity)]
  --> ⊢ u x ^ 2 / q x * (2 * c) ≤ … + …
  have y := mul_le_mul_of_nonneg_left n (show 0≤c*(u x^2/q x)+c^2*u x^2 by positivity)
  --> y : (c * (u x ^ 2 / q x) + c ^ 2 * u x ^ 2) * ∑ k, ((d x).ofLp k / q x) ^ 2 ≤ (c * (u x ^ 2 / q x) + c ^ 2 * u x ^ 2) * 1
  have z : 0≤∑ k, (fderiv ℝ u x (v k)+c*(d x k/q x)*u x)^2 := by positivity
  simp only [D,Fin.sum_univ_three] at y z ⊢
  --> y : … * (((d x).ofLp 0 / q x) ^ 2 + ((d x).ofLp 1 / q x) ^ 2 + ((d x).ofLp 2 / q x) ^ 2) ≤ …
  --> z : 0 ≤ ((fderiv ℝ u x) (v 0) + c * ((d x).ofLp 0 / q x) * u x) ^ 2 + ((fderiv ℝ u x) (v 1) + c * ((d x).ofLp 1 / q x) * u x) ^ 2 + ((fderiv ℝ u x) (v 2) + c * ((d x).ofLp 2 / q x) * u x) ^ 2
  --> ⊢ (long)
  linarith
 refine fat (fun n => A (1/(n+1)) (by positivity)) (fun n x => by positivity) fun x => ?_
 --> x : X
 --> ⊢ Tendsto (fun x_1 => ‖d x‖ / (‖d x‖ ^ 2 + 1 / (↑x_1 + 1)) * u x ^ 2) atTop (𝓝 (1 / ‖d x‖ * u x ^ 2))
 by_cases z : ‖d x‖=0
 --> z : ‖d x‖ = 0
 · simp [z]
 --> z : ¬‖d x‖ = 0
 rw [show 1/‖d x‖=‖d x‖/(‖d x‖^2+0) by rw [add_zero]; /-> ⊢ 1 / ‖d x‖ = ‖d x‖ / ‖d x‖ ^ 2 -/ field_simp]
 --> ⊢ Tendsto … atTop (𝓝 (‖d x‖ / (‖d x‖ ^ 2 + 0) * u x ^ 2))
 exact (tendsto_const_nhds.div (tendsto_one_div_add_atTop_nhds_zero_nat.const_add _) (by simpa using z)).mul_const _
lemma pot (c : ℝ) (hc : 0<c) (a : Space) : B (fun x => ∑ i, 1/‖x i-a‖*u x^2) (T u/c+7*c) := by
 convert bs .univ fun (i : Fin 14) _ => core h (fun x => x i-a) (by fun_prop) (fun k => Pi.single i (ee k)) (by intros; simp; abel) c hc using 1
 --> ⊢ T u / c + 7 * c = ∑ i, 1 / (2 * c) * ((∑ k, ∫ (x : X), (fderiv ℝ u x) (Pi.single i (ee k)) ^ 2) + c ^ 2)
 have : T u=∑ i, ∑ k, (∫ x, fderiv ℝ u x (Pi.single i (ee k))^2)/(2*1) := by
  unfold T kinetic
  --> ⊢ ∫ (x : Fin 14 → Space), ∑ i, ∑ k, (fderiv ℝ u x) (Pi.single i (EuclideanSpace.single k 1)) ^ 2 / (2 * (fun x => 1) i) = …
  rw [integral_finset_sum _ fun i _ => integrable_finset_sum _ fun k _ => (di h _).div_const _]
  --> ⊢ ∑ i, ∫ (a : X), ∑ i_1, (fderiv ℝ u a) (Pi.single i (EuclideanSpace.single i_1 1)) ^ 2 / (2 * (fun x => 1) i) = …
  refine Finset.sum_congr rfl fun i _ => ?_
  --> i : Fin 14;  x✝ : i ∈ Finset.univ
  --> ⊢ ∫ (a : X), ∑ i_1, (fderiv ℝ u a) (Pi.single i (EuclideanSpace.single i_1 1)) ^ 2 / (2 * (fun x => 1) i) = ∑ k, (∫ (x : X), (fderiv ℝ u x) (Pi.single i (ee k)) ^ 2) / (2 * 1)
  rw [integral_finset_sum _ fun k _ => (di h _).div_const _]
  --> ⊢ ∑ i_1, ∫ (a : X), … = …
  simp only [integral_div]
 simp only [this,← Finset.sum_div,← Finset.mul_sum,Finset.sum_add_distrib,Finset.sum_const,Finset.card_fin,nsmul_eq_mul]
 --> ⊢ (∑ i, ∑ i_1, ∫ (x : X), (fderiv ℝ u x) (Pi.single i (ee i_1)) ^ 2) / (2 * 1) / c + 7 * c = 1 / (2 * c) * ((∑ x, ∑ k, ∫ (x_1 : X), (fderiv ℝ u x_1) (Pi.single x (ee k)) ^ 2) + ↑14 * c ^ 2)
 field_simp
 --> ⊢ (∑ x, ∑ x_1, ∫ (x_2 : X), (fderiv ℝ u x_2) (Pi.single x (ee x_1)) ^ 2) + 2 * c ^ 2 * 7 = (∑ x, ∑ x_1, ∫ (x_2 : X), (fderiv ℝ u x_2) (Pi.single x (ee x_1)) ^ 2) + c ^ 2 * ↑14
 ring
lemma en (c : ℝ) (hc : 0<c) : ∃ V, 0≤V ∧ V≤15*(T u/c+7*c) ∧ M.energy u=T u+W u-V+nuclearRepulsion nuclei := by
 have k : Integrable (kinetic (fun _ => 1) u) := integrable_finset_sum _ fun i _ => integrable_finset_sum _ fun k _ => (di h _).div_const _
 --> k : Integrable (kinetic (fun x => 1) u) volume
 have w : Integrable (fun x => pairSum (fun r => 1/r) x*u x^2) := by
  simp only [pairSum,Finset.sum_mul]
  --> ⊢ Integrable (fun x => ∑ x_1, ∑ i < x_1, 1 / ‖x x_1 - x i‖ * u x ^ 2) volume
  refine integrable_finset_sum _ fun i _ => integrable_finset_sum _ fun j l => ?_
  --> i : Fin 14;  x✝ : i ∈ Finset.univ;  j : Fin 14;  l : j ∈ Finset.Iio i
  --> ⊢ Integrable (fun x => 1 / ‖x i - x j‖ * u x ^ 2) volume
  exact (core h (fun x => x i-x j) (by fun_prop) (fun k => Pi.single i (ee k)) (by intros; simp [(Finset.mem_Iio.1 l).ne]; abel) c hc).1
 let f (l : List (ℝ × Space)) (x : X) := (∑ i, (l.map fun n => n.1/‖x i-n.2‖).sum)*u x^2
 have A l : (∀ n∈l, 0≤n.1) → B (f l) ((l.map Prod.fst).sum*(T u/c+7*c)) := by
  induction l with
  --> ⊢ (∀ n ∈ [], 0 ≤ n.1) → B (f []) ((List.map Prod.fst []).sum * (T u / c + 7 * c))
  | nil => simp [f,B]
  | cons a l ih =>
   --> a : ℝ × Space;  ih : (∀ n ∈ l, 0 ≤ n.1) → B (f l) ((List.map Prod.fst l).sum * (T u / c + 7 * c))
   --> ⊢ (∀ n ∈ a :: l, 0 ≤ n.1) → B (f (a :: l)) ((List.map Prod.fst (a :: l)).sum * (T u / c + 7 * c))
   intro p
   --> p : ∀ n ∈ a :: l, 0 ≤ n.1
   convert ((pot h c hc a.2).mul a.1 (p a (by simp))).add (ih fun n m => p n (by simp [m])) using 1
   --> ⊢ f (a :: l) = fun x => a.1 * ∑ i, 1 / ‖x i - a.2‖ * u x ^ 2 + f l x
   · ext x; /-> x : X  ⊢ f (a :: l) x = a.1 * ∑ i, 1 / ‖x i - a.2‖ * u x ^ 2 + f l x -/ simp [f,Finset.sum_add_distrib,add_mul,Finset.sum_mul,Finset.mul_sum,div_eq_mul_inv,mul_assoc]
   --> ⊢ (List.map Prod.fst (a :: l)).sum * (T u / c + 7 * c) = a.1 * (T u / c + 7 * c) + (List.map Prod.fst l).sum * (T u / c + 7 * c)
   · simp [add_mul]
 have v := A nuclei (by simp [nuclei])
 --> v : B (f nuclei) ((List.map Prod.fst nuclei).sum * (T u / c + 7 * c))
 refine ⟨∫ x, f nuclei x,?_,v.2.trans (by norm_num [nuclei]),?_⟩
 --> ⊢ 0 ≤ ∫ (x : X), f nuclei x
 · simp only [f,nuclei,List.map,List.sum_cons,List.sum_nil]; /-> ⊢ 0 ≤ ∫ (x : X), (∑ i, (3 / ‖x i - !₂[-3.233, 0, -1.085]‖ + (7 / ‖x i - !₂[0, 0, 0.451]‖ + (3 / ‖x i - !₂[3.233, 0, -1.085]‖ + (1 / ‖x i - !₂[0, 1.513, 1.675]‖ + (1 / ‖x i - !₂[0, -1.513, 1.675]‖ + 0)))))) * u x ^ 2 -/ positivity
 --> ⊢ M.energy u = (T u + W u - ∫ (x : X), f nuclei x) + nuclearRepulsion nuclei
 have z := integral_add' ((k.add w).sub v.1) ((b1 h).1.const_mul (nuclearRepulsion nuclei))
 --> z : ∫ (a : Fin 14 → Space), ((kinetic (fun x => 1) u + fun x => pairSum (fun r => 1 / r) x * u x ^ 2) - f nuclei + fun x => nuclearRepulsion nuclei * u x ^ 2) a = (∫ (a : Fin 14 → Space), ((kinetic (fun x => 1) u + fun x => pairSum (fun r => 1 / r) x * u x ^ 2) - f nuclei) a) + ∫ (a : Fin 14 → Space), nuclearRepulsion nuclei * u a ^ 2
 rw [integral_sub' (k.add w) v.1,integral_add' k w,integral_const_mul,h.2.2.2,mul_one] at z
 --> z : … = (((∫ (a : Fin 14 → Space), kinetic (fun x => 1) u a) + ∫ (a : Fin 14 → Space), pairSum (fun r => 1 / r) a * u a ^ 2) - ∫ (a : Fin 14 → Space), f nuclei a) + nuclearRepulsion nuclei
 refine Eq.trans (integral_congr_ae (.of_forall fun x => ?_)) z
 --> x : Fin 14 → Space
 --> ⊢ (fun x => kinetic M.mass u x + M.potential x * u x ^ 2) x = ((kinetic (fun x => 1) u + fun x => pairSum (fun r => 1 / r) x * u x ^ 2) - f nuclei + fun x => nuclearRepulsion nuclei * u x ^ 2) x
 simp only [M,molecule,coulomb,f,pairSum,Pi.add_apply,Pi.sub_apply,Finset.sum_sub_distrib]
 --> ⊢ kinetic (fun x => 1) u x + (∑ x_1, ∑ j < x_1, 1 / ‖x x_1 - x j‖ - ∑ x_1, (List.map (fun n => n.1 / ‖x x_1 - n.2‖) nuclei).sum + nuclearRepulsion nuclei) * u x ^ 2 = kinetic (fun x => 1) u x + (∑ x_1, ∑ j < x_1, 1 / ‖x x_1 - x j‖) * u x ^ 2 - (∑ x_1, (List.map (fun n => n.1 / ‖x x_1 - n.2‖) nuclei).sum) * u x ^ 2 + nuclearRepulsion nuclei * u x ^ 2
 ring
lemma dir : directEnergy u ≤ 7*(T u/30+210) := by
 have a (x : X) : mean (fun y => ∑ i, ∑ j, 1/‖x i-y j‖) u ≤ 14*(T u/30+210) := by
  refine ((bs .univ fun i _ => pot h 30 (by norm_num) (x i)).le (fun y => by positivity) fun y => ?_).trans (by simp; /-> ⊢ 14 * (T u / 30) + 14 * (7 * 30) ≤ 14 * (T u / 30 + 210) -/ linarith)
  --> y : X  ⊢ (fun y => ∑ i, ∑ j, 1 / ‖x i - y j‖) y * u y ^ 2 ≤ ∑ i, ∑ i_1, 1 / ‖y i_1 - x i‖ * u y ^ 2
  simp only [Finset.sum_mul,norm_sub_rev,le_refl]
 have := Tp u
 --> this : 0 ≤ T u
 have b := ((b1 h).mul (14*(T u/30+210)) (by positivity)).le (fun x => by unfold mean; positivity) fun x => mul_le_mul_of_nonneg_right (a x) (sq_nonneg (u x))
 --> b : ∫ (x : X), mean (fun y => ∑ i, ∑ j, 1 / ‖x i - y j‖) u * u x ^ 2 ≤ 14 * (T u / 30 + 210) * 1
 rw [directEnergy,mean]; /-> ⊢ (∫ (x : Fin 14 → Space), mean (fun y => ∑ i, ∑ j, 1 / ‖x i - y j‖) u * u x ^ 2) / 2 ≤ 7 * (T u / 30 + 210) -/ linarith
end
lemma ex : ∃ u, M.IsState u := …  -- left out, as it's proved elsewhere
lemma sc {u} (h : M.IsState u) (r : ℝ) (p : 0<r) : ∃ v, M.IsState v ∧ T v=r^2*T u ∧ W v=r*W u := by
 obtain ⟨a,ha⟩ : ∃ a:ℝ, a^2=r^42 := ⟨r^21,by ring⟩
 have I (f : X → ℝ) : ∫ x, f x = ∫ x, a^2*f (r•x) := by
  rw [integral_const_mul,Measure.integral_comp_smul,ha]
  --> ⊢ ∫ (x : X), f x = r ^ 42 * |(r ^ Module.finrank ℝ X)⁻¹| • ∫ (x : X), f x
  simp [Module.finrank_pi_fintype,abs_of_pos p,p.ne']
 have s : ContDiff ℝ (⊤:ℕ∞) (fun x => u (r•x)) := h.1.comp (by fun_prop)
 refine ⟨fun x => a*u (r•x),⟨contDiff_const.mul s,(h.2.1.comp_smul p.ne').mul_left,fun i j l m x => ?_,?_⟩,?_,?_⟩
 --> i j : Fin 14;  l : i ≠ j;  m : ↑i < 7 ↔ ↑j < 7;  x : Fin 14 → Space
 --> ⊢ (fun x => a * u (r • x)) (x ∘ ⇑(Equiv.swap i j)) = -(fun x => a * u (r • x)) x
 · exact (congrArg (a*·) (h.2.2.1 i j l m (r•x))).trans (mul_neg _ _)
 --> ⊢ ∫ (x : Fin 14 → Space), (fun x => a * u (r • x)) x ^ 2 = 1
 · simp only [mul_pow]; /-> ⊢ ∫ (x : Fin 14 → Space), a ^ 2 * u (r • x) ^ 2 = 1 -/ exact (I _).symm.trans h.2.2.2
 --> ⊢ (T fun x => a * u (r • x)) = r ^ 2 * T u
 · symm; rw [T,I,← integral_const_mul]
   --> ⊢ ∫ (a_1 : X), r ^ 2 * (a ^ 2 * kinetic (fun x => 1) u (r • a_1)) = T fun x => a * u (r • x)
   refine integral_congr_ae (.of_forall fun x => ?_)
   --> x : X  ⊢ (fun a_1 => …) x = kinetic (fun x => 1) (fun x => a * u (r • x)) x
   simp only [kinetic,fderiv_const_mul (s.differentiable (by simp) x),fderiv_comp_smul,Finset.mul_sum]
   --> ⊢ ∑ x_1, ∑ i, r ^ 2 * (a ^ 2 * ((fderiv ℝ u (r • x)) (Pi.single x_1 (EuclideanSpace.single i 1)) ^ 2 / (2 * 1))) = ∑ x_1, ∑ x_2, (a • r • fderiv ℝ u (r • x)) (Pi.single x_1 (EuclideanSpace.single x_2 1)) ^ 2 / (2 * 1)
   refine Finset.sum_congr rfl fun i _ => Finset.sum_congr rfl fun j _ => ?_
   --> i : Fin 14;  x✝¹ : i ∈ Finset.univ;  j : Fin 3;  x✝ : j ∈ Finset.univ
   --> ⊢ r ^ 2 * (a ^ 2 * ((fderiv ℝ u (r • x)) (Pi.single i (EuclideanSpace.single j 1)) ^ 2 / (2 * 1))) = (a • r • fderiv ℝ u (r • x)) (Pi.single i (EuclideanSpace.single j 1)) ^ 2 / (2 * 1)
   simp; /-> ⊢ r ^ 2 * (a ^ 2 * (… / 2)) = (a * (r * (fderiv ℝ u (r • x)) …)) ^ 2 / 2 -/ ring
 --> ⊢ (W fun x => a * u (r • x)) = r * W u
 · symm; rw [W,mean,I,← integral_const_mul]
   --> ⊢ ∫ (a_1 : X), r * (a ^ 2 * (pairSum (fun r => 1 / r) (r • a_1) * u (r • a_1) ^ 2)) = W fun x => a * u (r • x)
   refine integral_congr_ae (.of_forall fun x => ?_)
   --> x : X  ⊢ (fun a_1 => …) x = (fun x => pairSum (fun r => 1 / r) x * (fun x => a * u (r • x)) x ^ 2) x
   simp only [pairSum,Finset.sum_mul,Finset.mul_sum]
   --> ⊢ ∑ x_1, ∑ i < x_1, r * (a ^ 2 * (1 / ‖(r • x) x_1 - (r • x) i‖ * u (r • x) ^ 2)) = ∑ x_1, ∑ i < x_1, 1 / ‖x x_1 - x i‖ * (a * u (r • x)) ^ 2
   refine Finset.sum_congr rfl fun i _ => Finset.sum_congr rfl fun j _ => ?_
   --> i : Fin 14;  x✝¹ : i ∈ Finset.univ;  j : Fin 14;  x✝ : j ∈ Finset.Iio i
   --> ⊢ r * (a ^ 2 * (1 / ‖(r • x) i - (r • x) j‖ * u (r • x) ^ 2)) = 1 / ‖x i - x j‖ * (a * u (r • x)) ^ 2
   simp only [Pi.smul_apply,← smul_sub,norm_smul,Real.norm_of_nonneg p.le]; /-> ⊢ r * (a ^ 2 * (1 / (r * ‖x i - x j‖) * u (r • x) ^ 2)) = 1 / ‖x i - x j‖ * (a * u (r • x)) ^ 2 -/ field_simp
lemma gE : M.groundEnergy ≤ nuclearRepulsion nuclei+1e-5 := by
 obtain ⟨u,h⟩ := ex
 --> u : (Fin 14 → Space) → ℝ;  h : M.IsState u
 have t : Tendsto (fun r:ℝ => r^2*T u+r*W u) (𝓝[>] 0) (𝓝 0) := (Continuous.tendsto' (by fun_prop) 0 0 (by simp)).mono_left nhdsWithin_le_nhds
 obtain ⟨r,l,p⟩ := ((t.eventually_lt_const (show (0:ℝ)<1e-5 by norm_num)).and self_mem_nhdsWithin).exists
 --> r : ℝ;  l : r ^ 2 * T u + r * W u < 1e-5;  p : 0 < r
 obtain ⟨v,k,a,b⟩ := sc h r p
 --> v : (Fin 14 → Space) → ℝ;  k : M.IsState v;  a : T v = r ^ 2 * T u;  b : W v = r * W u
 obtain ⟨V,_,_,_⟩ := en k 1 one_pos
 --> V : ℝ;  left✝¹ : 0 ≤ V;  left✝ : V ≤ 15 * (T v / 1 + 7 * 1)
 --> right✝ : M.energy v = T v + W v - V + nuclearRepulsion nuclei
 have : M.groundEnergy≤M.energy v := by
  refine csInf_le ⟨nuclearRepulsion nuclei-1575,?_⟩ ⟨v,k,rfl⟩
  --> ⊢ nuclearRepulsion nuclei - 1575 ∈ lowerBounds (M.energy '' {ψ | M.IsState ψ})
  rintro _ ⟨w,m,rfl⟩
  --> w : (Fin 14 → Space) → ℝ;  m : w ∈ {ψ | M.IsState ψ}  ⊢ nuclearRepulsion nuclei - 1575 ≤ M.energy w
  obtain ⟨V,_,_,_⟩ := en m 15 (by norm_num)
  --> left✝³ : 0 ≤ V✝;  left✝² : V✝ ≤ 15 * (T v / 1 + 7 * 1)
  --> right✝¹ : M.energy v = T v + W v - V✝ + nuclearRepulsion nuclei;  left✝ : V ≤ 15 * (T w / 15 + 7 * 15)
  --> right✝ : M.energy w = T w + W w - V + nuclearRepulsion nuclei
  linarith [Wp w]
 linarith
lemma both {u} (h : M.IsState u) (l : M.energy u≤M.groundEnergy+1e-5) : -2940.001≤W u-directEnergy u ∧ W u-directEnergy u≤1575.0005 := by
 obtain ⟨V,_,_,_⟩ := en h 15 (by norm_num)
 --> V : ℝ;  left✝¹ : 0 ≤ V;  left✝ : V ≤ 15 * (T u / 15 + 7 * 15)
 --> right✝ : M.energy u = T u + W u - V + nuclearRepulsion nuclei
 obtain ⟨U,_,_,_⟩ := en h 30 (by norm_num)
 --> U : ℝ;  left✝¹ : 0 ≤ U;  left✝ : U ≤ 15 * (T u / 30 + 7 * 30)
 --> right✝ : M.energy u = T u + W u - U + nuclearRepulsion nuclei
 have : 0≤directEnergy u := by unfold directEnergy mean; /-> ⊢ 0 ≤ (∫ (x : Fin 14 → Space), (fun x => ∫ (x_1 : Fin 14 → Space), (fun y => ∑ i, ∑ j, 1 / ‖x i - y j‖) x_1 * u x_1 ^ 2) x * u x ^ 2) / 2 -/ positivity
 constructor <;> linarith [gE,dir h,Wp u]
theorem main : Facts → Claim (-2940.001) ∧ ¬Claim (1575.001) := by
 intro _
 --> a✝ : Facts
 let S := {a | ∃ ε>0, ∀ u, M.IsState u → M.energy u≤M.groundEnergy+ε → a≤W u-directEnergy u}
 have m : -2940.001∈S := ⟨1e-5,by norm_num,fun u h l => (both h l).1⟩
 have b : ∀ a∈S, a≤1575.0005 := by
  rintro a ⟨e,p,H⟩
  --> a e : ℝ;  p : e > 0
  --> H : ∀ (u : (Fin 14 → Space) → ℝ), M.IsState u → M.energy u ≤ M.groundEnergy + e → a ≤ W u - directEnergy u
  obtain ⟨_,⟨u,h,rfl⟩,l⟩ := Real.lt_sInf_add_pos (Set.Nonempty.image M.energy (s:={u | M.IsState u}) ex) (show 0 < min e 1e-5 by positivity)
  --> u : (Fin 14 → Space) → ℝ;  h : u ∈ {u | M.IsState u}
  --> l : M.energy u < sInf (M.energy '' {u | M.IsState u}) + min e 1e-5
  change _<M.groundEnergy+_ at l
  --> l : M.energy u < M.groundEnergy + min e 1e-5
  exact (H u h (by linarith [min_le_left e 1e-5])).trans (both h (by linarith [min_le_right e 1e-5])).2
 have : quantity≤1575.0005 := csSup_le ⟨_,m⟩ b
 exact ⟨le_csSup ⟨_,b⟩ m,by unfold Claim; /-> ⊢ ¬1575.001 ≤ quantity -/ linarith⟩
end
```
